# BClF⁺: electron repulsion: bounds proved in Lean

## Problem

I want rigorous lower and upper bounds on the electrons' repulsion energy in the ground state of the ion BClF⁺ (SMILES F[B+]Cl) with one F–B bond stretched to about 2.5 times its length. That is the mean of 1/rᵢⱼ summed over the pairs of electrons, in hartree. The Hamiltonian is the nonrelativistic Coulomb one, with fixed point nuclei, whose positions the Lean file below gives in bohr. If the lowest level is degenerate, I want the least value over its real wave functions.

## Result

The exact value is between 0.0 and 445.8431.

## The claim in Lean 4

```lean
import Mathlib

open MeasureTheory

abbrev Space := EuclideanSpace ℝ (Fin 3)

/-- `N` quantum particles: their masses, their potential energy, and a condition on their wave function. -/
structure Particles (N : ℕ) where
  mass : Fin N → ℝ
  potential : (Fin N → Space) → ℝ
  Allowed : ((Fin N → Space) → ℝ) → Prop

def Particles.IsState {N : ℕ} (S : Particles N) (ψ : (Fin N → Space) → ℝ) : Prop :=
  ContDiff ℝ (⊤ : ℕ∞) ψ ∧ HasCompactSupport ψ ∧ S.Allowed ψ ∧ ∫ x, ψ x ^ 2 = 1

noncomputable def kinetic {N : ℕ} (mass : Fin N → ℝ) (ψ : (Fin N → Space) → ℝ)
    (x : Fin N → Space) : ℝ :=
  ∑ i, ∑ k, fderiv ℝ ψ x (Pi.single i (EuclideanSpace.single k 1)) ^ 2 / (2 * mass i)

noncomputable def Particles.energy {N : ℕ} (S : Particles N) (ψ : (Fin N → Space) → ℝ) : ℝ :=
  ∫ x, (kinetic S.mass ψ x + S.potential x * ψ x ^ 2)

noncomputable def Particles.groundEnergy {N : ℕ} (S : Particles N) : ℝ :=
  sInf (S.energy '' {ψ | S.IsState ψ})

/-- The Pauli principle for electrons, of which the first `up` have spin up and the rest spin down. -/
def Pauli {N : ℕ} (up : ℕ) (ψ : (Fin N → Space) → ℝ) : Prop :=
  ∀ i j : Fin N, i ≠ j → (i.val < up ↔ j.val < up) → ∀ x, ψ (x ∘ Equiv.swap i j) = -ψ x

/-- The Coulomb energy of electrons at `x`, among nuclei given as (charge, position). -/
noncomputable def coulomb {N : ℕ} (nuclei : List (ℝ × Space)) (x : Fin N → Space) : ℝ :=
  ∑ i, ((∑ j ∈ Finset.Iio i, 1 / ‖x i - x j‖) - (nuclei.map fun n => n.1 / ‖x i - n.2‖).sum)

/-- The Coulomb repulsion of the nuclei, with each pair counted once. -/
noncomputable def nuclearRepulsion : List (ℝ × Space) → ℝ
  | [] => 0
  | n :: rest => (rest.map fun m => n.1 * m.1 / ‖n.2 - m.2‖).sum + nuclearRepulsion rest

/-- `N` electrons, `up` of them with spin up, among fixed nuclei. -/
noncomputable def molecule (N up : ℕ) (nuclei : List (ℝ × Space)) : Particles N where
  mass _ := 1
  potential x := coulomb nuclei x + nuclearRepulsion nuclei
  Allowed := Pauli up

/-- The same particles, with a further condition on their wave function. -/
def Particles.restrict {N : ℕ} (S : Particles N) (P : ((Fin N → Space) → ℝ) → Prop) : Particles N :=
  { S with Allowed := fun ψ => S.Allowed ψ ∧ P ψ }

/-- The same particles, with `V` added to their potential energy. -/
def Particles.perturb {N : ℕ} (S : Particles N) (V : (Fin N → Space) → ℝ) : Particles N :=
  { S with potential := fun x => S.potential x + V x }

/-- The energy levels, by the min-max principle. They are counted from 0, with multiplicity. -/
noncomputable def Particles.level {N : ℕ} (S : Particles N) (k : ℕ) : ℝ :=
  sInf {E | ∃ ψ : Fin (k + 1) → (Fin N → Space) → ℝ, ∀ c : Fin (k + 1) → ℝ, ∑ a, c a ^ 2 = 1 →
    S.IsState (∑ a, c a • ψ a) ∧ S.energy (∑ a, c a • ψ a) ≤ E}

noncomputable def mean {N : ℕ} (f ψ : (Fin N → Space) → ℝ) : ℝ :=
  ∫ x, f x * ψ x ^ 2

/-- The value of `A` in the ground state, or its least value if there are several: the lower limit of
`A ψ` as the energy of `ψ` tends to the lowest. -/
noncomputable def Particles.groundValue {N : ℕ} (S : Particles N) (A : ((Fin N → Space) → ℝ) → ℝ) : ℝ :=
  sSup {a | ∃ ε > 0, ∀ ψ, S.IsState ψ → S.energy ψ ≤ S.groundEnergy + ε → a ≤ A ψ}

/-- The sum of `g` of the distance over the pairs of electrons, with each pair counted once. -/
noncomputable def pairSum {N : ℕ} (g : ℝ → ℝ) (x : Fin N → Space) : ℝ :=
  ∑ i, ∑ j ∈ Finset.Iio i, g ‖x i - x j‖

noncomputable def nuclei : List (ℝ × Space) :=
  [(9, !₂[0, 0, -5.768]), (5, !₂[0, 0, 0.104]), (17, !₂[0, 0, 3.023])]

noncomputable def quantity : ℝ :=
  (molecule 30 15 nuclei).groundValue (mean (pairSum fun r => 1 / r))

def Claim (bound : ℝ) : Prop :=
  bound ≤ quantity
```

## Numerical facts

These assertions were checked in ball arithmetic. The proof assumes them, as the proposition `Facts` about exact real numbers, with their definitions in the namespace `Numerics`. A body of `...` stands for an array in the certificate.

```python
# Left out here: 63 repetitive lines, which define qm_gauss_derivative, qm_gauss_coefficient, qm_boys_down, qm_hermite_coulomb, qm_expansion, qm_product, qm_overlap, qm_slopes, qm_triple, al.

def X(i:Nat,k:Nat)->Real: ...
def C(i:Nat,k:Nat)->Real: ...
def ov(i:Nat,j:Nat,k:Nat)->Real:
    return qm_overlap(al(i),X(i,k),0,al(j),X(j,k),0)
def sl(i:Nat,j:Nat,k:Nat)->Real:
    return qm_slopes(al(i),X(i,k),0,al(j),X(j,k),0)
@table(97,97,3)
def K(i:Nat,j:Nat,k:Nat)->Real:
    return qm_product(al(i),X(i,k),0,al(j),X(j,k),0,0)
@table(97,97,3)
def P(i:Nat,j:Nat,k:Nat)->Real:
    return (al(i)*X(i,k)+al(j)*X(j,k))/(al(i)+al(j))
@table(97,97)
def S(i:Nat,j:Nat)->Real:
    return ov(i,j,0)*ov(i,j,1)*ov(i,j,2)
@table(15,15)
def W(i:Nat,j:Nat)->Real:
    return sum(C(j,p)*sum(S(p,q)*C(i,q) for q in range(97)) for p in range(97))-sum(W(k,j)*W(k,i)/W(k,k) for k in range(i))
@table(15,97)
def U(i:Nat,p:Nat)->Real:
    return (C(i,p)-sum(W(k,i)/sqrt(W(k,k))*U(k,p) for k in range(i)))/sqrt(W(i,i))
@table(97,97)
def D(p:Nat,q:Nat)->Real:
    return sum(U(i,p)*U(i,q) for i in range(15))
def V(i:Nat,j:Nat,z:Real)->Real:
    return 2*pi/(al(i)+al(j))*(K(i,j,0)*(K(i,j,1)*(K(i,j,2)*boys(0,(al(i)+al(j))*(P(i,j,0)**2+P(i,j,1)**2+(P(i,j,2)-z)**2)))))
def H(i:Nat,j:Nat)->Real:
    return (sl(i,j,0)*ov(i,j,1)*ov(i,j,2)+ov(i,j,0)*sl(i,j,1)*ov(i,j,2)+ov(i,j,0)*ov(i,j,1)*sl(i,j,2))/2-9*V(i,j,-5.768)-5*V(i,j,0.104)-17*V(i,j,3.023)
def G(i:Nat,j:Nat,k:Nat,l:Nat)->Real:
    p=al(i)+al(j)
    q=al(k)+al(l)
    return 2*pi**2*sqrt(pi/(p+q))/(p*q)*(K(i,j,0)*(K(i,j,1)*(K(i,j,2)*(K(k,l,0)*(K(k,l,1)*(K(k,l,2)*boys(0,p*q/(p+q)*((P(i,j,0)-P(k,l,0))**2+(P(i,j,1)-P(k,l,1))**2+(P(i,j,2)-P(k,l,2))**2))))))))
def TT(p:Nat,q:Nat,r:Nat,s:Nat)->Real:
    return (4*D(p,q)*D(r,s)-D(p,s)*D(q,r)-D(p,r)*D(q,s))*G(p,q,r,s)
def TS(p:Nat,q:Nat)->Real:
    return sum(TT(p,q,r,r)+2*sum(TT(p,q,r,s) for s in range(r)) for r in range(97))
assert all(0<al(i) for i in range(97))
assert all(0<W(i,i) for i in range(15))
assert sum((D(p,q)+D(p,q))*H(p,q) for p in range(97) for q in range(97))+sum(TS(p,p)+2*sum(TS(p,q) for q in range(p)) for p in range(97))/2 < -636.987
```

The certificate's arrays, by value or by size: al: 97; X: 97 × 3; C: 15 × 97.

## Proof

Comments that start with `-->` or `/->` are Lean's own output: what is new in the first goal and its hypotheses before the next tactic, apart from very long entries. In them, … is a subterm that hasn't changed since that goal or hypothesis was last shown.

```lean
-- Left out here: 1338 repetitive declarations (Config, unit, unitOf, …, gto_repulsion).
section
noncomputable section
namespace Lo
open QM
def p0 (z:ℝ):ℝ := (2809*z^(4:ℕ)/100000 - 76109119*z^(3:ℕ)/100000000 + 41202734187*z^(2:ℕ)/12500000000 - 6106506375041*z/1562500000000 + 72587890709581/195312500000000)
def q0 (z:ℝ):ℝ := (2809*z^(3:ℕ)/25000 - 228327357*z^(2:ℕ)/100000000 + 41202734187*z/6250000000 - 6106506375041/1562500000000)
def M0 (z:ℝ):ℝ := (251004829*z^(6:ℕ)/2000000000 - 1576274833631*z^(5:ℕ)/5000000000000 - 4072356232516659*z^(4:ℕ)/2000000000000000 - 25713698… (a table of numbers)
def R0:Space := !₂[0,0,-5.768]
def p1 (z:ℝ):ℝ := (30401*z^(4:ℕ)/100000 + 125547337*z^(3:ℕ)/100000000 - 39905467501*z^(2:ℕ)/12500000000 - 7381944821737*z/1562500000000 - 3245301592072827/195312500000000)
def q1 (z:ℝ):ℝ := (30401*z^(3:ℕ)/25000 + 376642011*z^(2:ℕ)/100000000 - 39905467501*z/6250000000 - 7381944821737/1562500000000)
def M1 (z:ℝ):ℝ := (13547753*z^(6:ℕ)/400000000 + 1667373485121*z^(5:ℕ)/5000000000000 - 119690396575463*z^(4:ℕ)/400000000000000 - 456483153726… (a table of numbers)
def R1:Space := !₂[0,0,0.104]
def p2 (z:ℝ):ℝ := (-4547*z^(4:ℕ)/25000 - 12686523*z^(3:ℕ)/12500000 + 148637158189*z^(2:ℕ)/25000000000 + 25436717775897*z/781250000000 - 1347374735944601/390625000000000)
def q2 (z:ℝ):ℝ := (-4547*z^(3:ℕ)/6250 - 38059569*z^(2:ℕ)/12500000 + 148637158189*z/12500000000 + 25436717775897/781250000000)
def M2 (z:ℝ):ℝ := (466055641*z^(6:ℕ)/5000000000 + 401296655147*z^(5:ℕ)/312500000000 + 571229922741391*z^(4:ℕ)/78125000000000 + 3990712593167… (a table of numbers)
def R2:Space := !₂[0,0,3.023]
def S (z:ℝ) := (p0 z^(2:ℕ)+p1 z^(2:ℕ)+p2 z^(2:ℕ))
def P (z:ℝ) := (p0 z*q0 z+p1 z*q1 z+p2 z*q2 z)
def Q (z:ℝ) := (q0 z^(2:ℕ)+q1 z^(2:ℕ)+q2 z^(2:ℕ))
def G (z:ℝ) := S z*((3829/1250*p0 z^(2:ℕ)-9*|z-(-721/125)| *M0 z)+(337/20*p1 z^(2:ℕ)-5*|z-(13/125)| *M1 z)+(19637/5000*p2 z^(2:ℕ)-17*|z-(3023/1000)| *M2 z))-(S z*Q z-P z^(2:ℕ))/2
set_option maxHeartbeats 8000000
lemma Sp (z:ℝ):0<S z := by
 suffices 0≤S z-1 by linarith
 rcases le_total z 0 with hh|hl
 ·
   rcases le_total z (-4) with hh|hl
   ·
     have k (u v:ℝ) (_:0≤u) (_:0≤v) : … (the rest is mostly numbers)
lemma Gp (z:ℝ):0≤G z := by
 unfold G
 rcases le_total z (-721/125) with hh|hl
 · rw [abs_of_nonpos (a:=z-(-721/125)) (by linarith),abs_of_nonpos (a:=z-(13/125)) (by linarith),abs_of_nonpos (a:=z-(3023/1000)) (by linarith)]
   have k (u v:ℝ) (_:0≤u) (_:0≤v) : … (the rest is mostly numbers)
lemma shell {Z:ℝ} (hZ:0<Z) (R:Space) {n q} (h:q∈hydrogenShells n) {c:Space→ℝ} (hc:Continuous c) (b:∀y,c y^(2:ℕ)≤1):
 Rapid (fun y=>hydrogenState Z q (y-R)*c y) ∧ ∫y,(hydrogenState Z q (y-R)*c y)^(2:ℕ)≤1 := by
 have t:=trial_hydrogenState hZ h
 --> t : Trial (hydrogenState Z q)
 have t2:Trial (fun y=>hydrogenState Z q (y-R)) := by fun_prop
 have r:=t2.rapid.mul_slow (Slow.of_bounded hc.measurable 1 fun y=>(sq_le_one_iff_abs_le_one _).1 (b y))
 --> r : Rapid fun x => hydrogenState Z q (x - R) * c x
 refine ⟨r,?_⟩
 --> ⊢ ∫ (y : Space), (hydrogenState Z q (y - R) * c y) ^ 2 ≤ 1
 have e:∫y,hydrogenState Z q (y-R)^(2:ℕ)=1 := by
  rw [integral_sub_right_eq_self (fun y=>hydrogenState Z q y^(2:ℕ))]
  --> ⊢ ∫ (x : Space), hydrogenState Z q x ^ 2 ∂volume = 1
  simpa [sq] using hydrogenState_orthonormal hZ h h
 rw [←e]
 --> ⊢ ∫ (y : Space), (hydrogenState Z q (y - R) * c y) ^ 2 ≤ ∫ (y : Space), hydrogenState Z q (y - R) ^ 2
 refine integral_mono r.decays₂.memLp.integrable_sq t2.rapid.decays₂.memLp.integrable_sq fun y=>?_
 --> y : Space  ⊢ (hydrogenState Z q (y - R) * c y) ^ 2 ≤ hydrogenState Z q (y - R) ^ 2
 simp only [mul_pow]; /-> ⊢ hydrogenState Z q (y - R) ^ 2 * c y ^ 2 ≤ hydrogenState Z q (y - R) ^ 2 -/ exact mul_le_of_le_one_right (sq_nonneg _) (b y)
lemma far {d r m w:ℝ} (h:|d|≤r) (e:w=d^(2:ℕ)*m) (p:0≤w):w/r≤|d| *m := by
 by_cases z:d=0
 --> z : d = 0
 · simp [e,z]
 --> z : ¬d = 0
 have k:=abs_pos.2 z
 --> k : 0 < |d|
 refine (div_le_div_of_nonneg_left p k h).trans_eq ?_
 --> ⊢ w / |d| = |d| * m
 rw [e,←sq_abs d];/-> ⊢ |d| ^ 2 * m / |d| = |d| * m -/ field_simp
lemma dp0 (z:ℝ):HasDerivAt p0 (q0 z) z := by
 refine ((((((hasDerivAt_const z (72587890709581/195312500000000:ℝ)).fun_add ((hasDerivAt_pow 1 z).const_mul (-6106506375041/1562500000000:ℝ))).fun_add ((hasDerivAt_pow 2 z).const_mul (41202734187/12500000000:ℝ))).fun_add ((hasDerivAt_pow 3 z).const_mul (-76109119/100000000:ℝ))).fun_add ((hasDerivAt_pow 4 z).const_mul (2809/100000:ℝ))).congr_deriv ?_).congr_of_eventuallyEq (.of_forall fun y=>?_)
 --> ⊢ 0 + -6106506375041 / 1562500000000 * (↑1 * z ^ (1 - 1)) + 41202734187 / 12500000000 * (↑2 * z ^ (2 - 1)) + -76109119 / 100000000 * (↑3 * z ^ (3 - 1)) + 2809 / 100000 * (↑4 * z ^ (4 - 1)) = q0 z
 · norm_num [q0] <;> ring
 --> y : ℝ
 --> ⊢ p0 y = (fun i => 72587890709581 / 195312500000000 + -6106506375041 / 1562500000000 * i ^ 1 + 41202734187 / 12500000000 * i ^ 2 + -76109119 / 100000000 * i ^ 3 + 2809 / 100000 * i ^ 4) y
 · simp only [p0];/-> ⊢ 2809 * y ^ 4 / 100000 - 76109119 * y ^ 3 / 100000000 + 41202734187 * y ^ 2 / 12500000000 - 6106506375041 * y / 1562500000000 + 72587890709581 / 195312500000000 = 72587890709581 / 195312500000000 + -6106506375041 / 1562500000000 * y ^ 1 + 41202734187 / 12500000000 * y ^ 2 + -76109119 / 100000000 * y ^ 3 + 2809 / 100000 * y ^ 4 -/ ring
def c0 (y:Space) := p0 (y 2)/√(S (y 2))
@[fun_prop] lemma sm0:ContDiff ℝ (⊤:ℕ∞) c0 :=
 ContDiff.div (by unfold p0;fun_prop) (ContDiff.sqrt (by unfold S p0 p1 p2;fun_prop) fun y=>(Sp _).ne') fun y=>(Real.sqrt_pos.2 (Sp _)).ne'
lemma sq0 (y):c0 y^(2:ℕ)=p0 (y 2)^(2:ℕ)/S (y 2) := by rw [c0,div_pow,Real.sq_sqrt (Sp _).le]
lemma dp1 (z:ℝ):HasDerivAt p1 (q1 z) z := by
 refine ((((((hasDerivAt_const z (-3245301592072827/195312500000000:ℝ)).fun_add ((hasDerivAt_pow 1 z).const_mul (-7381944821737/1562500000000:ℝ))).fun_add ((hasDerivAt_pow 2 z).const_mul (-39905467501/12500000000:ℝ))).fun_add ((hasDerivAt_pow 3 z).const_mul (125547337/100000000:ℝ))).fun_add ((hasDerivAt_pow 4 z).const_mul (30401/100000:ℝ))).congr_deriv ?_).congr_of_eventuallyEq (.of_forall fun y=>?_)
 --> ⊢ 0 + -7381944821737 / 1562500000000 * (↑1 * z ^ (1 - 1)) + -39905467501 / 12500000000 * (↑2 * z ^ (2 - 1)) + 125547337 / 100000000 * (↑3 * z ^ (3 - 1)) + 30401 / 100000 * (↑4 * z ^ (4 - 1)) = q1 z
 · norm_num [q1] <;> ring
 --> y : ℝ
 --> ⊢ p1 y = (fun i => -3245301592072827 / 195312500000000 + -7381944821737 / 1562500000000 * i ^ 1 + -39905467501 / 12500000000 * i ^ 2 + 125547337 / 100000000 * i ^ 3 + 30401 / 100000 * i ^ 4) y
 · simp only [p1];/-> ⊢ 30401 * y ^ 4 / 100000 + 125547337 * y ^ 3 / 100000000 - 39905467501 * y ^ 2 / 12500000000 - 7381944821737 * y / 1562500000000 - 3245301592072827 / 195312500000000 = -3245301592072827 / 195312500000000 + -7381944821737 / 1562500000000 * y ^ 1 + -39905467501 / 12500000000 * y ^ 2 + 125547337 / 100000000 * y ^ 3 + 30401 / 100000 * y ^ 4 -/ ring
def c1 (y:Space) := p1 (y 2)/√(S (y 2))
@[fun_prop] lemma sm1:ContDiff ℝ (⊤:ℕ∞) c1 := …  -- left out, as it's much like another proof
lemma sq1 (y):c1 y^(2:ℕ)=p1 (y 2)^(2:ℕ)/S (y 2) := by rw [c1,div_pow,Real.sq_sqrt (Sp _).le]
lemma dp2 (z:ℝ):HasDerivAt p2 (q2 z) z := …  -- left out, as it's much like another proof
def c2 (y:Space) := p2 (y 2)/√(S (y 2))
@[fun_prop] lemma sm2:ContDiff ℝ (⊤:ℕ∞) c2 := …  -- left out, as it's much like another proof
lemma sq2 (y):c2 y^(2:ℕ)=p2 (y 2)^(2:ℕ)/S (y 2) := by rw [c2,div_pow,Real.sq_sqrt (Sp _).le]
lemma one (y):c0 y^(2:ℕ)+c1 y^(2:ℕ)+c2 y^(2:ℕ)=1 := by
 rw [sq0,sq1,sq2,←add_div,←add_div];/-> ⊢ (p0 (y.ofLp 2) ^ 2 + p1 (y.ofLp 2) ^ 2 + p2 (y.ofLp 2) ^ 2) / S (y.ofLp 2) = 1 -/ exact div_self (Sp _).ne'
lemma dS (z):HasDerivAt S (2*P z) z :=
 ((((dp0 z).fun_pow 2).fun_add ((dp1 z).fun_pow 2)).fun_add ((dp2 z).fun_pow 2)).congr_deriv (by simp [P];/-> ⊢ 2 * p0 z * q0 z + 2 * p1 z * q1 z + 2 * p2 z * q2 z = 2 * (p0 z * q0 z + p1 z * q1 z + p2 z * q2 z) -/ ring)
lemma gr {p q:ℝ→ℝ} (h:∀z,HasDerivAt p (q z) z) (y:Space):gradSq (fun y=>p (y 2)/√(S (y 2))) y=(q (y 2)^(2:ℕ)*S (y 2)^(2:ℕ)-2*p (y 2)*q (y 2)*S (y 2)*P (y 2)+p (y 2)^(2:ℕ)*P (y 2)^(2:ℕ))/S (y 2)^(3:ℕ) := by
 have s:=Sp (y 2)
 --> s : 0 < S (y.ofLp 2)
 have r:=Real.sqrt_pos.2 s
 --> r : 0 < √(S (y.ofLp 2))
 have d:=((h (y 2)).fun_div ((dS _).sqrt s.ne') r.ne').comp_hasFDerivAt y (EuclideanSpace.proj (𝕜:=ℝ) (2:Fin 3)).hasFDerivAt
 --> d : HasFDerivAt ((fun y => p y / √(S y)) ∘ ⇑(EuclideanSpace.proj 2)) (((q (y.ofLp 2) * √(S (y.ofLp 2)) - p (y.ofLp 2) * (2 * P (y.ofLp 2) / (2 * √(S (y.ofLp 2))))) / √(S (y.ofLp 2)) ^ 2) • EuclideanSpace.proj 2) y
 have e:fderiv ℝ (fun y:Space=>p (y 2)/√(S (y 2))) y=_ := d.fderiv
 --> e : fderiv ℝ (fun y => p (y.ofLp 2) / √(S (y.ofLp 2))) y = ((q (y.ofLp 2) * √(S (y.ofLp 2)) - p (y.ofLp 2) * (2 * P (y.ofLp 2) / (2 * √(S (y.ofLp 2))))) / √(S (y.ofLp 2)) ^ 2) • EuclideanSpace.proj 2
 simp only [gradSq,pd,e]
 --> ⊢ ∑ x, (((q (y.ofLp 2) * √(S (y.ofLp 2)) - p (y.ofLp 2) * (2 * P (y.ofLp 2) / (2 * √(S (y.ofLp 2))))) / √(S (y.ofLp 2)) ^ 2) • EuclideanSpace.proj 2) (unit x) ^ 2 = …
 have k:=Real.sq_sqrt s.le
 --> k : √(S (y.ofLp 2)) ^ 2 = S (y.ofLp 2)
 clear d e
 generalize √(S (y 2))=t at *
 --> t : ℝ;  r : 0 < t;  k : t ^ 2 = S (y.ofLp 2)
 --> ⊢ ∑ x, (((q (y.ofLp 2) * t - p (y.ofLp 2) * (2 * P (y.ofLp 2) / (2 * t))) / t ^ 2) • EuclideanSpace.proj 2) (unit x) ^ 2 = …
 rw [←k]
 --> ⊢ … = (q (y.ofLp 2) ^ 2 * (t ^ 2) ^ 2 - 2 * p (y.ofLp 2) * q (y.ofLp 2) * t ^ 2 * P (y.ofLp 2) + p (y.ofLp 2) ^ 2 * P (y.ofLp 2) ^ 2) / (t ^ 2) ^ 3
 simp [Fin.sum_univ_three,unit]
 --> ⊢ ((q (y.ofLp 2) * t - p (y.ofLp 2) * (2 * P (y.ofLp 2) / (2 * t))) / t ^ 2) ^ 2 = (q (y.ofLp 2) ^ 2 * (t ^ 2) ^ 2 - 2 * p (y.ofLp 2) * q (y.ofLp 2) * t ^ 2 * P (y.ofLp 2) + p (y.ofLp 2) ^ 2 * P (y.ofLp 2) ^ 2) / (t ^ 2) ^ 3
 field_simp
 --> ⊢ (q (y.ofLp 2) * t ^ 2 - p (y.ofLp 2) * P (y.ofLp 2)) ^ 2 = q (y.ofLp 2) * t ^ 2 * (q (y.ofLp 2) * t ^ 2 - p (y.ofLp 2) * 2 * P (y.ofLp 2)) + p (y.ofLp 2) ^ 2 * P (y.ofLp 2) ^ 2
 ring
def v (y:Space):ℝ := -(9/‖y-R0‖+5/‖y-R1‖+17/‖y-R2‖)
lemma pt (y:Space):(((-9/‖y-R0‖-3829/1250)*c0 y^(2:ℕ)+gradSq c0 y/2)+((-5/‖y-R1‖-337/20)*c1 y^(2:ℕ)+gradSq c1 y/2)+((-17/‖y-R2‖-19637/5000)*c2 y^(2:ℕ)+gradSq c2 y/2))≤v y := by
 have s:=Sp (y 2)
 --> s : 0 < S (y.ofLp 2)
 have f0:(1-c0 y^(2:ℕ))/‖y-R0‖≤|y 2-(-721/125)| *(M0 (y 2)/S (y 2)) := by
  apply far
  --> ⊢ |y.ofLp 2 - -721 / 125| ≤ ‖y - R0‖
  · refine le_trans (le_of_eq ?_) (PiLp.norm_apply_le (y-R0) 2)
    --> ⊢ |y.ofLp 2 - -721 / 125| = ‖(y - R0).ofLp 2‖
    change _=|y 2-(-5.768)|
    --> ⊢ |y.ofLp 2 - -721 / 125| = |y.ofLp 2 - -5.768|
    norm_num
  --> ⊢ 1 - c0 y ^ 2 = (y.ofLp 2 - -721 / 125) ^ 2 * (M0 (y.ofLp 2) / S (y.ofLp 2))
  · rw [sq0,one_sub_div s.ne',←mul_div_assoc];congr 1;simp only [S,P,Q,p0,p1,p2,q0,q1,q2,M0,M1,M2];ring
  --> ⊢ 0 ≤ 1 - c0 y ^ 2
  · linarith only [one y,sq_nonneg (c0 y),sq_nonneg (c1 y),sq_nonneg (c2 y)]
 have g0:gradSq c0 y=_ := gr dp0 y
 --> g0 : gradSq c0 y = (q0 (y.ofLp 2) ^ 2 * S (y.ofLp 2) ^ 2 - 2 * p0 (y.ofLp 2) * q0 (y.ofLp 2) * S (y.ofLp 2) * P (y.ofLp 2) + p0 (y.ofLp 2) ^ 2 * P (y.ofLp 2) ^ 2) / S (y.ofLp 2) ^ 3
 have f1:(1-c1 y^(2:ℕ))/‖y-R1‖≤|y 2-(13/125)| *(M1 (y 2)/S (y 2)) := by
  apply far
  --> ⊢ |y.ofLp 2 - 13 / 125| ≤ ‖y - R1‖
  · refine le_trans (le_of_eq ?_) (PiLp.norm_apply_le (y-R1) 2)
    --> ⊢ |y.ofLp 2 - 13 / 125| = ‖(y - R1).ofLp 2‖
    change _=|y 2-(0.104)|
    --> ⊢ |y.ofLp 2 - 13 / 125| = |y.ofLp 2 - 0.104|
    norm_num
  --> ⊢ 1 - c1 y ^ 2 = (y.ofLp 2 - 13 / 125) ^ 2 * (M1 (y.ofLp 2) / S (y.ofLp 2))
  · rw [sq1,one_sub_div s.ne',←mul_div_assoc];congr 1;simp only [S,P,Q,p0,p1,p2,q0,q1,q2,M0,M1,M2];ring
  --> ⊢ 0 ≤ 1 - c1 y ^ 2
  · linarith only [one y,sq_nonneg (c0 y),sq_nonneg (c1 y),sq_nonneg (c2 y)]
 have g1:gradSq c1 y=_ := gr dp1 y
 --> g1 : gradSq c1 y = (q1 (y.ofLp 2) ^ 2 * S (y.ofLp 2) ^ 2 - 2 * p1 (y.ofLp 2) * q1 (y.ofLp 2) * S (y.ofLp 2) * P (y.ofLp 2) + p1 (y.ofLp 2) ^ 2 * P (y.ofLp 2) ^ 2) / S (y.ofLp 2) ^ 3
 have f2:(1-c2 y^(2:ℕ))/‖y-R2‖≤|y 2-(3023/1000)| *(M2 (y 2)/S (y 2)) := by
  apply far
  --> ⊢ |y.ofLp 2 - 3023 / 1000| ≤ ‖y - R2‖
  · refine le_trans (le_of_eq ?_) (PiLp.norm_apply_le (y-R2) 2)
    --> ⊢ |y.ofLp 2 - 3023 / 1000| = ‖(y - R2).ofLp 2‖
    change _=|y 2-(3.023)|
    --> ⊢ |y.ofLp 2 - 3023 / 1000| = |y.ofLp 2 - 3.023|
    norm_num
  --> ⊢ 1 - c2 y ^ 2 = (y.ofLp 2 - 3023 / 1000) ^ 2 * (M2 (y.ofLp 2) / S (y.ofLp 2))
  · rw [sq2,one_sub_div s.ne',←mul_div_assoc];congr 1;simp only [S,P,Q,p0,p1,p2,q0,q1,q2,M0,M1,M2];ring
  --> ⊢ 0 ≤ 1 - c2 y ^ 2
  · linarith only [one y,sq_nonneg (c0 y),sq_nonneg (c1 y),sq_nonneg (c2 y)]
 have g2:gradSq c2 y=_ := gr dp2 y
 --> g2 : gradSq c2 y = (q2 (y.ofLp 2) ^ 2 * S (y.ofLp 2) ^ 2 - 2 * p2 (y.ofLp 2) * q2 (y.ofLp 2) * S (y.ofLp 2) * P (y.ofLp 2) + p2 (y.ofLp 2) ^ 2 * P (y.ofLp 2) ^ 2) / S (y.ofLp 2) ^ 3
 have g:gradSq c0 y+gradSq c1 y+gradSq c2 y=(S (y 2)*Q (y 2)-P (y 2)^(2:ℕ))/S (y 2)^(2:ℕ) := by
  rw [g0,g1,g2];field_simp;simp only [S,P,Q];ring
 have k:0≤((3829/1250*c0 y^(2:ℕ)-9*|y 2-(-721/125)| *(M0 (y 2)/S (y 2)))+(337/20*c1 y^(2:ℕ)-5*|y 2-(13/125)| *(M1 (y 2)/S (y 2)))+(19637/5000*c2 y^(2:ℕ)-17*|y 2-(3023/1000)| *(M2 (y 2)/S (y 2))))-(gradSq c0 y+gradSq c1 y+gradSq c2 y)/2 := by
  refine (div_nonneg (Gp (y 2)) (sq_nonneg (S (y 2)))).trans_eq ?_
  --> ⊢ G (y.ofLp 2) / S (y.ofLp 2) ^ 2 = …
  rw [g,sq0,sq1,sq2,G];field_simp <;> ring
 unfold v
 --> ⊢ … ≤ -(9 / ‖y - R0‖ + 5 / ‖y - R1‖ + 17 / ‖y - R2‖)
 linear_combination k+9*f0+5*f1+17*f2
def den (v u:Space→ℝ) (y:Space) := ∑k,pd (unit k) u y*pd (unit k) u y/2+v y*(u y*u y)
lemma loc (u:Space→ℝ) (hu:Test u):((form₁ (fun y=> -9/‖y-R0‖) (fun y=>c0 y*u y) (fun y=>c0 y*u y)+761389/45000*(∫y,(c0 y*u y)^(2:ℕ)))+(form₁ (fun y=> -5/‖y-R1‖) (fun y=>c1 y*u y) (fun y=>c1 y*u y)+140983/45000*(∫y,(c1 y*u y)^(2:ℕ)))+(form₁ (fun y=> -17/‖y-R2‖) (fun y=>c2 y*u y) (fun y=>c2 y*u y)+289/18*(∫y,(c2 y*u y)^(2:ℕ))))≤form₁ v u u+899233/45000*∫y,u y^(2:ℕ) := by
 have K (w f:Space→ℝ) (c:ℝ) (hw:Weight w) (hf:Test f):Integrable (fun y=>den w f y+c*f y^(2:ℕ)) ∧ form₁ w f f+c*(∫y,f y^(2:ℕ))=∫y,den w f y+c*f y^(2:ℕ) := by
  have t:=hf.trial
  --> t : Trial f
  have a:Integrable (den w f) := by unfold den;/-> ⊢ Integrable (fun y => ∑ k, pd (unit k) f y * pd (unit k) f y / 2 + w y * (f y * f y)) volume -/ fun_prop
  have b:Integrable (fun y=>c*f y^(2:ℕ)) := by fun_prop
  exact ⟨a.add b,by rw [integral_add a b,integral_const_mul];/-> ⊢ form₁ w f f + c * ∫ (y : Space), f y ^ 2 = (∫ (a : Space), den w f a) + c * ∫ (a : Space), f a ^ 2 -/ rfl⟩
 have k:=K v u (899233/45000) (by unfold v;fun_prop) hu
 --> k : Integrable (fun y => den v u y + 899233 / 45000 * u y ^ 2) volume ∧ form₁ v u u + 899233 / 45000 * ∫ (y : Space), u y ^ 2 = ∫ (y : Space), den v u y + 899233 / 45000 * u y ^ 2
 have k0:=K (fun y=> -9/‖y-R0‖) _ (761389/45000) (by fun_prop) (hu.smooth_mul sm0)
 --> k0 : Integrable (fun y => den (fun y => -9 / ‖y - R0‖) (fun x => c0 x * u x) y + 761389 / 45000 * (c0 y * u y) ^ 2) volume ∧ (form₁ (fun y => -9 / ‖y - R0‖) (fun x => c0 x * u x) fun x => c0 x * u x) + 761389 / 45000 * ∫ (y : Space), (c0 y * u y) ^ 2 = ∫ (y : Space), den (fun y => -9 / ‖y - R0‖) (fun x => c0 x * u x) y + 761389 / 45000 * (c0 y * u y) ^ 2
 have k1:=K (fun y=> -5/‖y-R1‖) _ (140983/45000) (by fun_prop) (hu.smooth_mul sm1)
 --> k1 : Integrable (fun y => den (fun y => -5 / ‖y - R1‖) (fun x => c1 x * u x) y + 140983 / 45000 * (c1 y * u y) ^ 2) volume ∧ (form₁ (fun y => -5 / ‖y - R1‖) (fun x => c1 x * u x) fun x => c1 x * u x) + 140983 / 45000 * ∫ (y : Space), (c1 y * u y) ^ 2 = ∫ (y : Space), den (fun y => -5 / ‖y - R1‖) (fun x => c1 x * u x) y + 140983 / 45000 * (c1 y * u y) ^ 2
 have k2:=K (fun y=> -17/‖y-R2‖) _ (289/18) (by fun_prop) (hu.smooth_mul sm2)
 --> k2 : Integrable (fun y => den (fun y => -17 / ‖y - R2‖) (fun x => c2 x * u x) y + 289 / 18 * (c2 y * u y) ^ 2) volume ∧ (form₁ (fun y => -17 / ‖y - R2‖) (fun x => c2 x * u x) fun x => c2 x * u x) + 289 / 18 * ∫ (y : Space), (c2 y * u y) ^ 2 = ∫ (y : Space), den (fun y => -17 / ‖y - R2‖) (fun x => c2 x * u x) y + 289 / 18 * (c2 y * u y) ^ 2
 rw [k.2,k0.2,k1.2,k2.2,←integral_add k0.1 k1.1,←integral_add (k0.1.fun_add k1.1) k2.1]
 --> ⊢ ∫ (a : Space), den (fun y => -9 / ‖y - R0‖) (fun x => c0 x * u x) a + 761389 / 45000 * (c0 a * u a) ^ 2 + (den (fun y => -5 / ‖y - R1‖) (fun x => c1 x * u x) a + 140983 / 45000 * (c1 a * u a) ^ 2) + (den (fun y => -17 / ‖y - R2‖) (fun x => c2 x * u x) a + 289 / 18 * (c2 a * u a) ^ 2) ≤ ∫ (y : Space), den v u y + 899233 / 45000 * u y ^ 2
 refine integral_mono ((k0.1.add k1.1).add k2.1) k.1 fun y=>?_
 --> y : Space
 --> ⊢ den (fun y => -9 / ‖y - R0‖) (fun x => c0 x * u x) y + 761389 / 45000 * (c0 y * u y) ^ 2 + (den (fun y => -5 / ‖y - R1‖) (fun x => c1 x * u x) y + 140983 / 45000 * (c1 y * u y) ^ 2) + (den (fun y => -17 / ‖y - R2‖) (fun x => c2 x * u x) y + 289 / 18 * (c2 y * u y) ^ 2) ≤ …
 have i:=fun k=>ims Finset.univ (χ:=![c0,c1,c2]) (x:=y) (u:=u) (by
  --> k : Fin 3  ⊢ ∀ a ∈ Finset.univ, DifferentiableAt ℝ (![c0, c1, c2] a) y
  intro a _;fin_cases a
  --> a✝ : (fun i => i) ⟨0, ⋯⟩ ∈ Finset.univ  ⊢ DifferentiableAt ℝ (![c0, c1, c2] ((fun i => i) ⟨0, ⋯⟩)) y
  exacts [sm0.differentiable (by simp) y,sm1.differentiable (by simp) y,sm2.differentiable (by simp) y]) (by simpa [Fin.sum_univ_three] using one) (hu.smooth.differentiable (by simp) y) (unit k)
 --> i : ∀ (k : Fin 3), ∑ a, pd (unit k) (fun y => ![c0, c1, c2] a y * u y) y ^ 2 = pd (unit k) u y ^ 2 + (∑ a, pd (unit k) (![c0, c1, c2] a) y ^ 2) * u y ^ 2
 simp [Fin.sum_univ_three] at i
 --> i : ∀ (k : Fin 3), pd (unit k) (fun y => c0 y * u y) y ^ 2 + pd (unit k) (fun y => c1 y * u y) y ^ 2 + pd (unit k) (fun y => c2 y * u y) y ^ 2 = pd (unit k) u y ^ 2 + (pd (unit k) c0 y ^ 2 + pd (unit k) c1 y ^ 2 + pd (unit k) c2 y ^ 2) * u y ^ 2
 have p:=mul_le_mul_of_nonneg_right (pt y) (sq_nonneg (u y))
 --> p : ((-9 / ‖y - R0‖ - 3829 / 1250) * c0 y ^ 2 + gradSq c0 y / 2 + ((-5 / ‖y - R1‖ - 337 / 20) * c1 y ^ 2 + gradSq c1 y / 2) + ((-17 / ‖y - R2‖ - 19637 / 5000) * c2 y ^ 2 + gradSq c2 y / 2)) * u y ^ 2 ≤ v y * u y ^ 2
 simp only [den,gradSq,Fin.sum_univ_three] at p ⊢
 --> p : (… + (pd (unit 0) c0 y ^ 2 + pd (unit 1) c0 y ^ 2 + pd (unit 2) c0 y ^ 2) / 2 + (… + (pd (unit 0) c1 y ^ 2 + pd (unit 1) c1 y ^ 2 + pd (unit 2) c1 y ^ 2) / 2) + (… + (pd (unit 0) c2 y ^ 2 + pd (unit 1) c2 y ^ 2 + pd (unit 2) c2 y ^ 2) / 2)) * u y ^ 2 ≤ v y * u y ^ 2
 --> ⊢ (long)
 linear_combination p+(i 0+i 1+i 2)/2+899233/45000*u y^(2:ℕ)*one y
def Z:Fin 3→ℝ := ![9,5,17]
def n:Fin 3→ℕ := ![1,1,2]
abbrev Ix := (_:Fin 3) × (ℕ×ℤ×ℕ)
def T:Finset Ix := Finset.univ.sigma fun a=>hydrogenShells (n a)
def w (a:Ix) := bohrLevel (Z a.1) (n a.1)-bohrLevel (Z a.1) (a.2.2.2+a.2.1)
def f (a:Ix) (y:Space) := hydrogenState (Z a.1) a.2 (y-![R0,R1,R2] a.1)*![c0,c1,c2] a.1 y
def ex:Fin 3→ℝ := ![76441/11250,179/22500,0]
lemma bes {Z:ℝ} (h:0<Z) (R:Space) {u:Space→ℝ} (hu:Test u):∑q∈hydrogenShells 1,(∫y,hydrogenState Z q (y-R)*u y)^(2:ℕ)≤∫y,u y^(2:ℕ) := by
 have e:hydrogenShells 1={(0,0,0)} := by decide
 have k:=shell h R (n:=1) (q:=(0,0,0)) (by decide) (c:=fun _=>1) continuous_const (by simp)
 --> k : (Rapid fun y => hydrogenState Z (0, 0, 0) (y - R) * 1) ∧ ∫ (y : Space), (hydrogenState Z (0, 0, 0) (y - R) * 1) ^ 2 ≤ 1
 simp only [mul_one] at k
 --> k : (Rapid fun y => hydrogenState Z (0, 0, 0) (y - R)) ∧ ∫ (y : Space), hydrogenState Z (0, 0, 0) (y - R) ^ 2 ≤ 1
 rw [e,Finset.sum_singleton]
 --> ⊢ (∫ (y : Space), hydrogenState Z (0, 0, 0) (y - R) * u y) ^ 2 ≤ ∫ (y : Space), u y ^ 2
 exact (cauchy_schwarz k.1.decays₂.memLp hu.trial.rapid.decays₂.memLp).trans (mul_le_of_le_one_left (by positivity) k.2)
lemma body (u) (hu:Test u): -(899233/45000)*(∫y,u y^(2:ℕ))≤form₁ v u u+∑a∈T,(w a-ex a.1)*(∫y,f a y*u y)^(2:ℕ) := by
 have l:=loc u hu
 have h0:=hydrogen_shells (Z:=9) (by norm_num) R0 1 (hu.smooth_mul sm0)
 --> h0 : (bohrLevel 9 1 * ∫ (x : Space), (c0 x * u x) ^ 2) - ∑ q ∈ hydrogenShells 1, (bohrLevel 9 1 - bohrLevel 9 (q.2.2 + q.1)) * (∫ (x : Space), hydrogenState 9 q (x - R0) * (c0 x * u x)) ^ 2 ≤ form₁ (fun x => -9 / ‖x - R0‖) (fun x => c0 x * u x) fun x => c0 x * u x
 have b0:=bes (Z:=9) (by norm_num) R0 (hu.smooth_mul sm0)
 --> b0 : ∑ q ∈ hydrogenShells 1, (∫ (y : Space), hydrogenState 9 q (y - R0) * (c0 y * u y)) ^ 2 ≤ ∫ (y : Space), (c0 y * u y) ^ 2
 have h1:=hydrogen_shells (Z:=5) (by norm_num) R1 1 (hu.smooth_mul sm1)
 --> h1 : (bohrLevel 5 1 * ∫ (x : Space), (c1 x * u x) ^ 2) - ∑ q ∈ hydrogenShells 1, (bohrLevel 5 1 - bohrLevel 5 (q.2.2 + q.1)) * (∫ (x : Space), hydrogenState 5 q (x - R1) * (c1 x * u x)) ^ 2 ≤ form₁ (fun x => -5 / ‖x - R1‖) (fun x => c1 x * u x) fun x => c1 x * u x
 have b1:=bes (Z:=5) (by norm_num) R1 (hu.smooth_mul sm1)
 --> b1 : ∑ q ∈ hydrogenShells 1, (∫ (y : Space), hydrogenState 5 q (y - R1) * (c1 y * u y)) ^ 2 ≤ ∫ (y : Space), (c1 y * u y) ^ 2
 have h2:=hydrogen_shells (Z:=17) (by norm_num) R2 2 (hu.smooth_mul sm2)
 --> h2 : (bohrLevel 17 2 * ∫ (x : Space), (c2 x * u x) ^ 2) - ∑ q ∈ hydrogenShells 2, (bohrLevel 17 2 - bohrLevel 17 (q.2.2 + q.1)) * (∫ (x : Space), hydrogenState 17 q (x - R2) * (c2 x * u x)) ^ 2 ≤ form₁ (fun x => -17 / ‖x - R2‖) (fun x => c2 x * u x) fun x => c2 x * u x
 have b2:=bes (Z:=17) (by norm_num) R2 (hu.smooth_mul sm2)
 --> b2 : ∑ q ∈ hydrogenShells 1, (∫ (y : Space), hydrogenState 17 q (y - R2) * (c2 y * u y)) ^ 2 ≤ ∫ (y : Space), (c2 y * u y) ^ 2
 have e:hydrogenShells 1={(0,0,0)} := by decide
 simp only [T,Finset.sum_sigma,Fin.sum_univ_three,w,f,ex,Z,n,Matrix.cons_val,sub_zero,mul_assoc]
 simp only [e,Finset.sum_singleton] at h0 h1 b0 b1 ⊢
 --> h0 : … - (bohrLevel 9 1 - bohrLevel 9 (0 + 0)) * (∫ (x : Space), hydrogenState 9 (0, 0, 0) (x - R0) * (c0 x * u x)) ^ 2 ≤ …
 --> h1 : … - (bohrLevel 5 1 - bohrLevel 5 (0 + 0)) * (∫ (x : Space), hydrogenState 5 (0, 0, 0) (x - R1) * (c1 x * u x)) ^ 2 ≤ …
 --> b0 : (∫ (y : Space), hydrogenState 9 (0, 0, 0) (y - R0) * (c0 y * u y)) ^ 2 ≤ ∫ (y : Space), (c0 y * u y) ^ 2
 --> b1 : (∫ (y : Space), hydrogenState 5 (0, 0, 0) (y - R1) * (c1 y * u y)) ^ 2 ≤ ∫ (y : Space), (c1 y * u y) ^ 2
 --> ⊢ … ≤ form₁ v u u + ((bohrLevel 9 1 - bohrLevel 9 (0 + 0) - 76441 / 11250) * (∫ (y : Space), hydrogenState 9 (0, 0, 0) (y - R0) * (c0 y * u y)) ^ 2 + (bohrLevel 5 1 - bohrLevel 5 (0 + 0) - 179 / 22500) * (∫ (y : Space), hydrogenState 5 (0, 0, 0) (y - R1) * (c1 y * u y)) ^ 2 + ∑ x ∈ hydrogenShells 2, (bohrLevel 17 2 - bohrLevel 17 (x.2.2 + x.1)) * (∫ (y : Space), hydrogenState 17 x (y - R2) * (c2 y * u y)) ^ 2)
 norm_num [bohrLevel] at h0 h1 h2 b0 b1 l ⊢
 --> h0 : -(81 / 8 * ∫ (x : Space), (c0 x * u x) ^ 2) ≤ (form₁ (fun x => -9 / ‖x - R0‖) (fun x => c0 x * u x) fun x => c0 x * u x) + 243 / 8 * …
 --> h1 : -(25 / 8 * ∫ (x : Space), (c1 x * u x) ^ 2) ≤ (form₁ (fun x => -5 / ‖x - R1‖) (fun x => c1 x * u x) fun x => c1 x * u x) + 75 / 8 * …
 --> h2 : -(289 / 18 * ∫ (x : Space), (c2 x * u x) ^ 2) ≤ (form₁ (fun x => -17 / ‖x - R2‖) (fun x => c2 x * u x) fun x => c2 x * u x) + ∑ x ∈ hydrogenShells 2, (-(289 / 18) - -(17 / (↑x.2.2 + ↑x.1 + 1)) ^ 2 / 2) * (∫ (x_1 : Space), hydrogenState 17 x (x_1 - R2) * (c2 x_1 * u x_1)) ^ 2
 --> ⊢ -(899233 / 45000 * ∫ (y : Space), u y ^ 2) ≤ form₁ v u u + (1061111 / 45000 * … + 421517 / 45000 * … + ∑ x ∈ hydrogenShells 2, (-(289 / 18) - -(17 / (↑x.2.2 + ↑x.1 + 1)) ^ 2 / 2) * …)
 linarith
lemma many (ψ:Config 30→ℝ) (t:Test ψ) (p:Pauli 15 ψ) (e:∫x,ψ x^(2:ℕ)=1): -(24363623/22500)≤∑i,((∫x,gradSqOf i ψ x)/2+∫x,v (x i)*ψ x^(2:ℕ)) := by
 have F (a) (h:a∈T):Rapid (f a) ∧ ∫y,f a y^(2:ℕ)≤1 := by
  obtain ⟨a,q⟩:=a
  --> a : Fin 3;  q : ℕ × ℤ × ℕ;  h : ⟨a, q⟩ ∈ T  ⊢ Rapid (f ⟨a, q⟩) ∧ ∫ (y : Space), f ⟨a, q⟩ y ^ 2 ≤ 1
  refine shell ?_ _ (Finset.mem_sigma.1 h).2 ?_ ?_
  --> ⊢ 0 < Z ⟨a, q⟩.fst
  · fin_cases a <;> simp [Z]
  --> ⊢ Continuous (![c0, c1, c2] ⟨a, q⟩.fst)
  · fin_cases a
    --> h : ⟨(fun i => i) ⟨0, ⋯⟩, q⟩ ∈ T  ⊢ Continuous (![c0, c1, c2] ⟨(fun i => i) ⟨0, ⋯⟩, q⟩.fst)
    exacts [sm0.continuous,sm1.continuous,sm2.continuous]
  --> ⊢ ∀ (y : Space), ![c0, c1, c2] ⟨a, q⟩.fst y ^ 2 ≤ 1
  · intro y
    --> y : Space
    have : c0 y^(2:ℕ)≤1 ∧ c1 y^(2:ℕ)≤1 ∧ c2 y^(2:ℕ)≤1 := by
     refine ⟨?_,?_,?_⟩ <;> linarith only [one y,sq_nonneg (c0 y),sq_nonneg (c1 y),sq_nonneg (c2 y)]
    fin_cases a
    --> h : ⟨(fun i => i) ⟨0, ⋯⟩, q⟩ ∈ T  ⊢ ![c0, c1, c2] ⟨(fun i => i) ⟨0, ⋯⟩, q⟩.fst y ^ 2 ≤ 1
    exacts [this.1,this.2.1,this.2.2]
 have E:T={⟨0,0,0,0⟩,⟨1,0,0,0⟩,⟨2,0,0,0⟩,⟨2,0,0,1⟩,⟨2,1,-1,0⟩,⟨2,1,0,0⟩,⟨2,1,1,0⟩} := by decide +kernel
 have z:Z 2=17 := rfl
 have z':ex 2=0 := rfl
 have W:∀a∈T,0≤w a-ex a.1 := by
  simp only [E,Finset.forall_mem_insert,Finset.mem_singleton,forall_eq,w,z,z']
  --> ⊢ 0 ≤ bohrLevel (Z 0) (n 0) - bohrLevel (Z 0) (0 + 0) - ex 0 ∧ 0 ≤ bohrLevel (Z 1) (n 1) - bohrLevel (Z 1) (0 + 0) - ex 1 ∧ 0 ≤ bohrLevel 17 (n 2) - bohrLevel 17 (0 + 0) - 0 ∧ 0 ≤ bohrLevel 17 (n 2) - bohrLevel 17 (1 + 0) - 0 ∧ 0 ≤ bohrLevel 17 (n 2) - bohrLevel 17 (0 + 1) - 0 ∧ 0 ≤ bohrLevel 17 (n 2) - bohrLevel 17 (0 + 1) - 0 ∧ 0 ≤ bohrLevel 17 (n 2) - bohrLevel 17 (0 + 1) - 0
  norm_num [ex,Z,n,bohrLevel,Matrix.cons_val_two]
 have k:=fun s=>filling_squares s (by norm_num) p t (v:=v) (by unfold v;fun_prop) (fun a h=>(F a h).1) W body
 --> k : ∀ (s : ℕ), (↑(spinCount 30 15 s) * -(899233 / 45000) - ∑ a ∈ T, (w a - ex a.fst) * ∫ (y : Space), f a y ^ 2) * ∫ (x : Config 30), ψ x ^ 2 ≤ ∑ i with spin 15 i = s, ((∫ (x : Config 30), gradSqOf i ψ x) / 2 + ∫ (x : Config 30), v (x i) * ψ x ^ 2)
 have b:=Finset.sum_le_sum fun a h=>mul_le_of_le_one_right (W a h) (F a h).2
 --> b : ∑ i ∈ T, (w i - ex i.fst) * ∫ (y : Space), f i y ^ 2 ≤ ∑ i ∈ T, (w i - ex i.fst)
 have c:∑a∈T,(w a-ex a.1)=1359391/5625 := by
  simp only [T,Finset.sum_sigma,Fin.sum_univ_three,w,ex,Z,n,Matrix.cons_val,sum_hydrogenShells]
  norm_num [Finset.sum_range_succ,bohrLevel]
 refine le_trans ?_ (add_spins (k 0) (k 1))
 --> ⊢ -(24363623 / 22500) ≤ ((↑(spinCount 30 15 0) * -(899233 / 45000) - ∑ a ∈ T, (w a - ex a.fst) * ∫ (y : Space), f a y ^ 2) * ∫ (x : Config 30), ψ x ^ 2) + (↑(spinCount 30 15 1) * -(899233 / 45000) - ∑ a ∈ T, (w a - ex a.fst) * ∫ (y : Space), f a y ^ 2) * ∫ (x : Config 30), ψ x ^ 2
 rw [c] at b
 --> b : ∑ i ∈ T, (w i - ex i.fst) * ∫ (y : Space), f i y ^ 2 ≤ 1359391 / 5625
 norm_num [e,spinCount]
 --> ⊢ -(24363623 / 22500) ≤ (-(899233 / 3000) - …) + (-(899233 / 3000) - …)
 linarith
end Lo
end
end

-- Module Up
def Up.Facts : Prop :=
  (∀ «i» : ℕ, «i» < (97 : ℕ) → ((0 : ℝ) < (Numerics.«al» «i»))) ∧
  (∀ «i» : ℕ, «i» < (15 : ℕ) → ((0 : ℝ) < (Numerics.«W» «i» «i»))) ∧
  (((∑ «p» ∈ Finset.range (97 : ℕ), (∑ «q» ∈ Finset.range (97 : ℕ), (((Numerics.«D» «p» «q») + (Numerics.«D» «p» «q»)) * (Numerics.«H» «p» «q»)))) + ((∑ «p» ∈ Finset.range (97 : ℕ), ((Numerics.«TS» «p» «p») + ((2 : ℝ) * (∑ «q» ∈ Finset.range «p», (Numerics.«TS» «p» «q»))))) / (2 : ℝ))) < (-(636.987 : ℝ))) ∧
  True
section

end

-- Module Main
theorem Facts.Up (h : _root_.Facts) : Up.Facts :=
  ⟨h.1, h.2.1, h.2.2.1, trivial⟩
section
section
open QM Numerics Finset
noncomputable def bb (i:ℕ) := gto (al i) !₂[X i 0,X i 1,X i 2] 0
lemma hc0 (p:ℝ) (x:Space):hermiteCoulomb 0 p ![0,0,0] x=boys 0 (p*(x 0^2+x 1^2+x 2^2)) := by
 have k (x):qm_gauss_coefficient 0 0 x=1 := by rw [qm_gauss_coefficient];simp
 have l (x e t):qm_boys_down 0 0 x e t=t := by rw [qm_boys_down];simp
 rw [hermiteCoulomb_eq];simp [qm_hermite_coulomb,k,l]
lemma tri (n:ℕ) (f g:ℕ→ℕ→ℝ) (h:∀i j,f i j+f j i=2*g i j):∑i∈range n,∑j∈range n,f i j=∑i∈range n,(g i i+2*∑j∈range i,g i j) := by
 induction n with
 --> ⊢ ∑ i ∈ range 0, ∑ j ∈ range 0, f i j = ∑ i ∈ range 0, (g i i + 2 * ∑ j ∈ range i, g i j)
 | zero=>simp
 | succ n ih=>
  --> ih : ∑ i ∈ range n, ∑ j ∈ range n, f i j = ∑ i ∈ range n, (g i i + 2 * ∑ j ∈ range i, g i j)
  --> ⊢ ∑ i ∈ range (n + 1), ∑ j ∈ range (n + 1), f i j = ∑ i ∈ range (n + 1), (g i i + 2 * ∑ j ∈ range i, g i j)
  rw [sum_range_succ (fun i=>g i i+_),←ih,mul_sum]
  --> ⊢ … = ∑ i ∈ range n, ∑ j ∈ range n, f i j + (g n n + ∑ i ∈ range n, 2 * g n i)
  simp only [sum_range_succ,←h,sum_add_distrib];/-> ⊢ ∑ x ∈ range n, ∑ j ∈ range n, f x j + ∑ j ∈ range n, f n j + (∑ x ∈ range n, f x n + f n n) = ∑ x ∈ range n, ∑ j ∈ range n, f x j + (g n n + (∑ j ∈ range n, f n j + ∑ x ∈ range n, f x n)) -/ linarith [h n n]
lemma upper (h:Up.Facts):(molecule 30 15 nuclei).groundEnergy<nuclearRepulsion nuclei+(-636.987) := by
 obtain ⟨a,w,e,-⟩:=h
 --> a : ∀ i < 97, 0 < al i;  w : ∀ i < 15, 0 < W i i
 --> e : ∑ p ∈ range 97, ∑ q ∈ range 97, (D p q + D p q) * H p q + (∑ p ∈ range 97, (TS p p + 2 * ∑ q ∈ range p, TS p q)) / 2 < -636.987
 have t:∀i<97,Trial (bb i) := fun i h=>by have:=a i h;unfold bb;/-> i : ℕ;  h : i < 97;  this : 0 < al i  ⊢ Trial (gto (al i) !₂[X i 0, X i 1, X i 2] 0) -/ fun_prop (disch:=assumption)
 have ap {i j} (hi:i<97) (hj:j<97):=add_pos (a i hi) (a j hj)
 --> ap : ∀ {i j : ℕ}, i < 97 → j < 97 → 0 < al i + al j
 have o:=orbitals_of_gramSchmidt (n:=15) (U:=U) t S C W (fun i hi j hj=>by
  --> i : ℕ;  hi : i < 97;  j : ℕ;  hj : j < 97  ⊢ ∫ (y : Space), bb i y * bb j y = S i j
  unfold bb;rw [gto_overlap (ap hi hj),Fin.prod_univ_three];rfl) (fun j _ i _=>by rw [W] <;> simp only [←sum_attach (range i)]) (fun i p=>by rw [U] <;> simp only [←sum_attach (range i)]) w
 --> o : Orbitals 15 (combine 97 bb U)
 obtain ⟨s1,s2,s3⟩:=occupy_spec (N:=30) o o rfl
 --> s1 : Trial (occupy 30 15 (combine 97 bb U) (combine 97 bb U))
 --> s2 : Pauli 15 (occupy 30 15 (combine 97 bb U) (combine 97 bb U))
 --> s3 : ∫ (x : Config 30), occupy 30 15 (combine 97 bb U) (combine 97 bb U) x ^ 2 = 1
 have d:=(elements_molecule 30 15 nuclei).density t (P:=D) (Q:=D) o o rfl (fun _ _=>rfl) (fun _ _=>rfl)
 refine lt_of_le_of_lt ((regular_molecule 30 15 nuclei).groundEnergy_le ((smoothable_pauli 15).admits s1 s2) (by rw [s3];norm_num) (by rw [s3,mul_one])) ?_
 --> ⊢ (molecule 30 15 nuclei).energy (occupy 30 15 (combine 97 bb U) (combine 97 bb U)) < nuclearRepulsion nuclei + -636.987
 rw [←form_self,d]
 --> ⊢ nuclearRepulsion nuclei + ∑ p ∈ range 97, ∑ q ∈ range 97, (D p q + D p q) * form₁ (fun y => -(List.map (fun n => n.1 / ‖y - n.2‖) nuclei).sum) (bb p) (bb q) + (∑ p ∈ range 97, ∑ q ∈ range 97, ∑ r ∈ range 97, ∑ s ∈ range 97, ((D p q + D p q) * (D r s + D r s) - D p s * D q r - D p s * D q r) * ∫ (y : Space) (z : Space), (bb p * bb q) y * (bb r * bb s) z / ‖y - z‖) / 2 < nuclearRepulsion nuclei + -636.987
 have h1 (i) (hi:i∈range 97) (j) (hj:j∈range 97):form₁ (fun y=> -(nuclei.map fun n=>n.1/‖y-n.2‖).sum) (bb i) (bb j)=H i j := by
  rw [mem_range] at hi hj
  --> hi : i < 97;  hj : j < 97
  have ti:=t i hi
  --> ti : Trial (bb i)
  have tj:=t j hj
  --> tj : Trial (bb j)
  have v (z:ℝ):∫y,1/‖y-!₂[0,0,z]‖*(bb i y*bb j y)=V i j z := by
   unfold bb;rw [gto_coulomb (ap hi hj)]
   --> ⊢ (2 * Real.pi / (al i + al j) * hermiteSum (al i) !₂[X i 0, X i 1, X i 2] 0 (al j) !₂[X j 0, X j 1, X j 2] 0 fun t => hermiteCoulomb 0 (al i + al j) t (productCentre (al i) !₂[X i 0, X i 1, X i 2] (al j) !₂[X j 0, X j 1, X j 2] - !₂[0, 0, z])) = V i j z
   simp [hermiteSum,hc0,V,K,P,productCentre]
  have k (y:Space): -(nuclei.map fun n=>n.1/‖y-n.2‖).sum*(bb i y*bb j y)=(-9)*(1/‖y-!₂[0,0,-5.768]‖*(bb i y*bb j y))-5*(1/‖y-!₂[0,0,0.104]‖*(bb i y*bb j y))-17*(1/‖y-!₂[0,0,3.023]‖*(bb i y*bb j y)) := by
   simp only [nuclei,List.map,List.sum_cons,List.sum_nil];/-> ⊢ -(9 / ‖y - !₂[0, 0, -5.768]‖ + (5 / ‖y - !₂[0, 0, 0.104]‖ + (17 / ‖y - !₂[0, 0, 3.023]‖ + 0))) * (bb i y * bb j y) = … -/ ring
  rw [form₁_eq (by simp only [nuclei,List.map,List.sum_cons,List.sum_nil];fun_prop) ti tj]
  --> ⊢ ∑ k, (∫ (x : Space), pd (unit k) (bb i) x * pd (unit k) (bb j) x) / 2 + ∫ (x : Space), -(List.map (fun n => n.1 / ‖x - n.2‖) nuclei).sum * (bb i x * bb j x) = H i j
  simp only [k]
  --> ⊢ … + ∫ (x : Space), -9 * (1 / ‖x - !₂[0, 0, -5.768]‖ * (bb i x * bb j x)) - 5 * (1 / ‖x - !₂[0, 0, 0.104]‖ * (bb i x * bb j x)) - 17 * (1 / ‖x - !₂[0, 0, 3.023]‖ * (bb i x * bb j x)) = H i j
  rw [integral_sub (by fun_prop) (by fun_prop),integral_sub (by fun_prop) (by fun_prop)]
  --> ⊢ … + (((∫ (a : Space), -9 * (1 / ‖a - !₂[0, 0, -5.768]‖ * (bb i a * bb j a))) - ∫ (a : Space), 5 * (1 / ‖a - !₂[0, 0, 0.104]‖ * (bb i a * bb j a))) - ∫ (a : Space), 17 * (1 / ‖a - !₂[0, 0, 3.023]‖ * (bb i a * bb j a))) = H i j
  simp only [integral_const_mul,v]
  --> ⊢ … + (-9 * V i j (-5.768) - 5 * V i j 0.104 - 17 * V i j 3.023) = H i j
  simp only [bb,gto_slopes (ap hi hj),Fin.sum_univ_three,Fin.prod_univ_three]
  simp [H,sl,ov];ring
 have h2 (i) (hi:i∈range 97) (j) (hj:j∈range 97) (k) (hk:k∈range 97) (l) (hl:l∈range 97):∫y,∫z,(bb i*bb j) y*(bb k*bb l) z/‖y-z‖=G i j k l := by
  rw [mem_range] at hi hj hk hl
  --> hi : i < 97;  hj : j < 97;  hk : k < 97;  hl : l < 97
  simp only [Pi.mul_apply,bb]
  --> ⊢ ∫ (y : Space) (z : Space), gto (al i) !₂[X i 0, X i 1, X i 2] 0 y * gto (al j) !₂[X j 0, X j 1, X j 2] 0 y * (gto (al k) !₂[X k 0, X k 1, X k 2] 0 z * gto (al l) !₂[X l 0, X l 1, X l 2] 0 z) / ‖y - z‖ = G i j k l
  rw [gto_repulsion (ap hi hj) (ap hk hl)]
  simp [hermiteSum,hc0,G,K,P,productCentre]
 have ds (i j):D i j=D j i := sum_congr rfl fun _ _=>mul_comm _ _
 have ks (i j k):K i j k=K j i k := by
  simp [K,qm_product,qm_expansion];/-> ⊢ al i * al j / (al i + al j) * (X i k - X j k) ^ 2 = al j * al i / (al j + al i) * (X j k - X i k) ^ 2 -/ ring
 have ps (i j k):P i j k=P j i k := by unfold P;/-> ⊢ (al i * X i k + al j * X j k) / (al i + al j) = (al j * X j k + al i * X i k) / (al j + al i) -/ ring
 have g1 (i j k l):G i j k l=G j i k l := by simp only [G,ks i j,ps i j,add_comm (al i) (al j)]
 have g2 (i j k l):G i j k l=G i j l k := by simp only [G,ks k l,ps k l,add_comm (al k) (al l)]
 have ts (p q):TS p q=TS q p := by
  have this (r s:ℕ):TT p q r s=TT q p r s := by unfold TT;rw [g1 p q,ds p q];/-> ⊢ (4 * D q p * D r s - D p s * D q r - D p r * D q s) * G q p r s = (4 * D q p * D r s - D q s * D p r - D q r * D p s) * G q p r s -/ ring
  simp only [TS,this]
 rw [add_assoc,add_lt_add_iff_left]
 --> ⊢ … + … < -636.987
 refine lt_of_eq_of_lt (congrArg₂ (fun a b:ℝ=>a+b/2) ?_ ?_) e
 --> ⊢ … = ∑ p ∈ range 97, ∑ q ∈ range 97, (D p q + D p q) * H p q
 · exact sum_congr rfl fun i hi=>sum_congr rfl fun j hj=>by rw [h1 i hi j hj]
 --> ⊢ ∑ p ∈ range 97, … = ∑ p ∈ range 97, (TS p p + 2 * ∑ q ∈ range p, TS p q)
 refine Eq.trans ?_ (tri 97 TS TS fun i j=>by rw [ts j i];/-> i j : ℕ  ⊢ TS i j + TS i j = 2 * TS i j -/ ring)
 --> ⊢ … = ∑ i ∈ range 97, ∑ j ∈ range 97, TS i j
 refine sum_congr rfl fun p hp=>sum_congr rfl fun q hq=>?_
 --> p : ℕ;  hp : p ∈ range 97;  q : ℕ;  hq : q ∈ range 97
 --> ⊢ ∑ r ∈ range 97, ∑ s ∈ range 97, ((D p q + D p q) * (D r s + D r s) - D p s * D q r - D p s * D q r) * ∫ (y : Space) (z : Space), (bb p * bb q) y * (bb r * bb s) z / ‖y - z‖ = TS p q
 refine Eq.trans ?_ (tri 97 (fun r s=>(4*D p q*D r s-2*D p s*D q r)*G p q r s) (TT p q) fun r s=>by simp only [TT,g2 p q s r,ds s r];/-> r s : ℕ  ⊢ (4 * D p q * D r s - 2 * D p s * D q r) * G p q r s + (4 * D p q * D r s - 2 * D p r * D q s) * G p q r s = 2 * ((4 * D p q * D r s - D p s * D q r - D p r * D q s) * G p q r s) -/ ring)
 --> ⊢ … = ∑ i ∈ range 97, ∑ j ∈ range 97, (4 * D p q * D i j - 2 * D p j * D q i) * G p q i j
 exact sum_congr rfl fun r hr=>sum_congr rfl fun s hs=>by rw [h2 p hp q hq r hr s hs];/-> r : ℕ;  hr : r ∈ range 97;  s : ℕ;  hs : s ∈ range 97  ⊢ … * G p q r s = (4 * D p q * D r s - 2 * D p s * D q r) * G p q r s -/ ring
lemma encl (h:Up.Facts):quantity∈Set.Icc 0 445.843 := by
 apply (regular_molecule 30 15 nuclei).groundValue_mem
 --> ⊢ ∀ᶠ (ψ : Config 30 → ℝ) in nearGround (molecule 30 15 nuclei), mean (pairSum fun r => 1 / r) ψ ∈ Set.Icc 0 445.843
 filter_upwards [nearGround_state (upper h)] with ψ ⟨⟨a,b,p,n⟩,e⟩
 --> ψ : Config 30 → ℝ;  a : ContDiff ℝ (↑⊤) ψ;  b : HasCompactSupport ψ
 --> p : (molecule 30 15 nuclei).Allowed ψ;  n : ∫ (x : Fin 30 → Space), ψ x ^ 2 = 1
 --> e : (molecule 30 15 nuclei).energy ψ < nuclearRepulsion nuclei + -636.987
 have t:Test ψ:=⟨a,b⟩
 have tr:=t.trial
 --> tr : Trial ψ
 refine ⟨by unfold mean pairSum;positivity,?_⟩
 --> ⊢ mean (pairSum fun r => 1 / r) ψ ≤ 445.843
 have l:=Lo.many ψ t p n
 --> l : -(24363623 / 22500) ≤ ∑ i, ((∫ (x : Config 30), gradSqOf i ψ x) / 2 + ∫ (x : Config 30), Lo.v (x i) * ψ x ^ 2)
 have k (x):(molecule 30 15 nuclei).potential x*ψ x^2=pairSum (fun r=>1/r) x*ψ x^2+(∑i,Lo.v (x i)*ψ x^2)+nuclearRepulsion nuclei*ψ x^2 := by
  rw [←sum_mul,←add_mul,←add_mul,pairSum,←sum_add_distrib]
  --> ⊢ … = (∑ x_1, (∑ j < x_1, 1 / ‖x x_1 - x j‖ + Lo.v (x x_1)) + nuclearRepulsion nuclei) * ψ x ^ 2
  refine congrArg (fun z=>(z+nuclearRepulsion nuclei)*ψ x^2) (sum_congr rfl fun i _=>?_)
  --> i : Fin 30;  x✝ : i ∈ univ
  --> ⊢ ∑ j < i, 1 / ‖x i - x j‖ - (List.map (fun n => n.1 / ‖x i - n.2‖) nuclei).sum = ∑ j < i, 1 / ‖x i - x j‖ + Lo.v (x i)
  simp only [nuclei,List.map,List.sum_cons,List.sum_nil,Lo.v,Lo.R0,Lo.R1,Lo.R2];/-> ⊢ ∑ j < i, 1 / ‖x i - x j‖ - (9 / ‖x i - !₂[0, 0, -5.768]‖ + (5 / ‖x i - !₂[0, 0, 0.104]‖ + (17 / ‖x i - !₂[0, 0, 3.023]‖ + 0))) = ∑ j < i, 1 / ‖x i - x j‖ + -(9 / ‖x i - !₂[0, 0, -5.768]‖ + 5 / ‖x i - !₂[0, 0, 0.104]‖ + 17 / ‖x i - !₂[0, 0, 3.023]‖) -/ ring
 have i1:Integrable fun x=>pairSum (fun r=>1/r) x*ψ x^2 := by unfold pairSum;/-> ⊢ Integrable (fun x => (∑ i, ∑ j < i, (fun r => 1 / r) ‖x i - x j‖) * ψ x ^ 2) volume -/ fun_prop
 have i2 (i):Integrable fun x:Config 30=>Lo.v (x i)*ψ x^2 := by unfold Lo.v;/-> ⊢ Integrable (fun x => -(9 / ‖x i - Lo.R0‖ + 5 / ‖x i - Lo.R1‖ + 17 / ‖x i - Lo.R2‖) * ψ x ^ 2) volume -/ fun_prop
 have i3:=integrable_finsetSum univ fun i _=>i2 i
 --> i3 : Integrable (fun a => ∑ i, Lo.v (a i) * ψ a ^ 2) volume
 rw [energy_eq (Weight.molecule _ _) tr] at e
 --> e : ∑ i, (∫ (x : Config 30), gradSqOf i ψ x) / (2 * (molecule 30 15 nuclei).mass i) + ∫ (x : Fin 30 → Space), (molecule 30 15 nuclei).potential x * ψ x ^ 2 < nuclearRepulsion nuclei + -636.987
 simp only [k] at e
 --> e : … + ∫ (x : Fin 30 → Space), pairSum (fun r => 1 / r) x * ψ x ^ 2 + ∑ i, Lo.v (x i) * ψ x ^ 2 + nuclearRepulsion nuclei * ψ x ^ 2 < nuclearRepulsion nuclei + -636.987
 rw [integral_add (i1.fun_add i3) (by fun_prop),integral_add i1 i3,integral_finsetSum _ fun i _=>i2 i,integral_const_mul,n] at e
 --> e : … + (((∫ (a : Fin 30 → Space), pairSum (fun r => 1 / r) a * ψ a ^ 2) + ∑ i, ∫ (a : Config 30), Lo.v (a i) * ψ a ^ 2) + nuclearRepulsion nuclei * 1) < nuclearRepulsion nuclei + -636.987
 simp only [molecule,mul_one] at e
 --> e : ∑ x, (∫ (x_1 : Config 30), gradSqOf x ψ x_1) / 2 + (… + nuclearRepulsion nuclei) < nuclearRepulsion nuclei + -636.987
 rw [sum_add_distrib] at l
 --> l : -(24363623 / 22500) ≤ ∑ x, (∫ (x_1 : Config 30), gradSqOf x ψ x_1) / 2 + ∑ x, ∫ (x_1 : Config 30), Lo.v (x_1 x) * ψ x_1 ^ 2
 unfold mean;/-> ⊢ ∫ (x : Fin 30 → Space), pairSum (fun r => 1 / r) x * ψ x ^ 2 ≤ 445.843 -/ linarith
end
theorem main : Facts → Claim (0.0) ∧ ¬Claim (445.8431) := fun h=>by
 --> ⊢ Claim 0.0 ∧ ¬Claim 445.8431
 obtain ⟨a,b⟩:=encl h.Up
 --> a : 0 ≤ quantity;  b : quantity ≤ 445.843
 unfold Claim;/-> ⊢ 0.0 ≤ quantity ∧ ¬445.8431 ≤ quantity -/ constructor <;> linarith
end
```
